# AlLiO: region charge: bounds proved in Lean

## Problem

I want rigorous lower and upper bounds on the population of a region in the ground state of the molecule AlLiO (SMILES [Li][Al]=[O]). That is the mean number of electrons within 1.7 bohr of the aluminium nucleus at (0, 0, 0.418). The Hamiltonian is the nonrelativistic Coulomb one, with fixed point nuclei, whose positions the Lean file below gives in bohr. If the lowest level is degenerate, I want the least value over its real wave functions.

## Result

The exact value is between 0 and 24.000000000001.

## The claim in Lean 4

```lean
import Mathlib

open MeasureTheory

abbrev Space := EuclideanSpace ℝ (Fin 3)

/-- `N` quantum particles: their masses, their potential energy, and a condition on their wave function. -/
structure Particles (N : ℕ) where
  mass : Fin N → ℝ
  potential : (Fin N → Space) → ℝ
  Allowed : ((Fin N → Space) → ℝ) → Prop

def Particles.IsState {N : ℕ} (S : Particles N) (ψ : (Fin N → Space) → ℝ) : Prop :=
  ContDiff ℝ (⊤ : ℕ∞) ψ ∧ HasCompactSupport ψ ∧ S.Allowed ψ ∧ ∫ x, ψ x ^ 2 = 1

noncomputable def kinetic {N : ℕ} (mass : Fin N → ℝ) (ψ : (Fin N → Space) → ℝ)
    (x : Fin N → Space) : ℝ :=
  ∑ i, ∑ k, fderiv ℝ ψ x (Pi.single i (EuclideanSpace.single k 1)) ^ 2 / (2 * mass i)

noncomputable def Particles.energy {N : ℕ} (S : Particles N) (ψ : (Fin N → Space) → ℝ) : ℝ :=
  ∫ x, (kinetic S.mass ψ x + S.potential x * ψ x ^ 2)

noncomputable def Particles.groundEnergy {N : ℕ} (S : Particles N) : ℝ :=
  sInf (S.energy '' {ψ | S.IsState ψ})

/-- The Pauli principle for electrons, of which the first `up` have spin up and the rest spin down. -/
def Pauli {N : ℕ} (up : ℕ) (ψ : (Fin N → Space) → ℝ) : Prop :=
  ∀ i j : Fin N, i ≠ j → (i.val < up ↔ j.val < up) → ∀ x, ψ (x ∘ Equiv.swap i j) = -ψ x

/-- The Coulomb energy of electrons at `x`, among nuclei given as (charge, position). -/
noncomputable def coulomb {N : ℕ} (nuclei : List (ℝ × Space)) (x : Fin N → Space) : ℝ :=
  ∑ i, ((∑ j ∈ Finset.Iio i, 1 / ‖x i - x j‖) - (nuclei.map fun n => n.1 / ‖x i - n.2‖).sum)

/-- The Coulomb repulsion of the nuclei, with each pair counted once. -/
noncomputable def nuclearRepulsion : List (ℝ × Space) → ℝ
  | [] => 0
  | n :: rest => (rest.map fun m => n.1 * m.1 / ‖n.2 - m.2‖).sum + nuclearRepulsion rest

/-- `N` electrons, `up` of them with spin up, among fixed nuclei. -/
noncomputable def molecule (N up : ℕ) (nuclei : List (ℝ × Space)) : Particles N where
  mass _ := 1
  potential x := coulomb nuclei x + nuclearRepulsion nuclei
  Allowed := Pauli up

/-- The same particles, with a further condition on their wave function. -/
def Particles.restrict {N : ℕ} (S : Particles N) (P : ((Fin N → Space) → ℝ) → Prop) : Particles N :=
  { S with Allowed := fun ψ => S.Allowed ψ ∧ P ψ }

/-- The same particles, with `V` added to their potential energy. -/
def Particles.perturb {N : ℕ} (S : Particles N) (V : (Fin N → Space) → ℝ) : Particles N :=
  { S with potential := fun x => S.potential x + V x }

/-- The energy levels, by the min-max principle. They are counted from 0, with multiplicity. -/
noncomputable def Particles.level {N : ℕ} (S : Particles N) (k : ℕ) : ℝ :=
  sInf {E | ∃ ψ : Fin (k + 1) → (Fin N → Space) → ℝ, ∀ c : Fin (k + 1) → ℝ, ∑ a, c a ^ 2 = 1 →
    S.IsState (∑ a, c a • ψ a) ∧ S.energy (∑ a, c a • ψ a) ≤ E}

noncomputable def mean {N : ℕ} (f ψ : (Fin N → Space) → ℝ) : ℝ :=
  ∫ x, f x * ψ x ^ 2

/-- The value of `A` in the ground state, or its least value if there are several: the lower limit of
`A ψ` as the energy of `ψ` tends to the lowest. -/
noncomputable def Particles.groundValue {N : ℕ} (S : Particles N) (A : ((Fin N → Space) → ℝ) → ℝ) : ℝ :=
  sSup {a | ∃ ε > 0, ∀ ψ, S.IsState ψ → S.energy ψ ≤ S.groundEnergy + ε → a ≤ A ψ}

/-- The number of electrons in `region`. -/
noncomputable def electronsIn {N : ℕ} (region : Set Space) (x : Fin N → Space) : ℝ :=
  ∑ i, region.indicator (fun _ => 1) (x i)

noncomputable def nuclei : List (ℝ × Space) :=
  [(3, !₂[0, 0, 5.283]), (13, !₂[0, 0, 0.418]), (8, !₂[0, 0, -2.66])]

def region : Set Space :=
  Metric.ball !₂[0, 0, 0.418] 1.7

noncomputable def quantity : ℝ :=
  (molecule 24 12 nuclei).groundValue (mean (electronsIn region))

def Claim (bound : ℝ) : Prop :=
  bound ≤ quantity
```

No numerical facts are assumed, so `Facts` below is just `True`.

## Proof

Comments that start with `-->` or `/->` are Lean's own output: what is new in the first goal and its hypotheses before the next tactic, apart from very long entries. In them, … is a subterm that hasn't changed since that goal or hypothesis was last shown.

```lean
-- Left out here: 796 repetitive declarations (Config, unit, unitOf, …, groundValue_mem_of_tilt).
section
open QM in
theorem enc : quantity ∈ Set.Icc (0:ℝ) 24 := …  -- left out, as it's proved elsewhere
theorem main : Facts → Claim (0) ∧ ¬Claim (24.000000000001) :=
  fun _ => ⟨enc.1, fun h => absurd (le_trans h enc.2) (by norm_num)⟩
end
```
